# Isotope shift of Ga²⁴⁺: bounds proved in Lean

## Problem

I want rigorous lower and upper bounds on the mass shift of the ground-state energy of the gallium ion Ga²⁴⁺, in hartree: the energy of seven electrons with the gallium-69 nucleus, less that with the gallium-71 nucleus. A nucleus of finite mass moves. The Hamiltonian is the nonrelativistic Coulomb one for point charges, with no other interaction. The Lean file below gives the masses, in electron masses. Any total spin is allowed: the file shares identical particles evenly among their spin projections, which loses no energy level.

## Result

The exact value is between 0 and 0.00245347.

## The claim in Lean 4

```lean
import Mathlib

open MeasureTheory

abbrev Space := EuclideanSpace ℝ (Fin 3)

/-- `N` quantum particles: their masses, their potential energy, and a condition on their wave function. -/
structure Particles (N : ℕ) where
  mass : Fin N → ℝ
  potential : (Fin N → Space) → ℝ
  Allowed : ((Fin N → Space) → ℝ) → Prop

def Particles.IsState {N : ℕ} (S : Particles N) (ψ : (Fin N → Space) → ℝ) : Prop :=
  ContDiff ℝ (⊤ : ℕ∞) ψ ∧ HasCompactSupport ψ ∧ S.Allowed ψ ∧ ∫ x, ψ x ^ 2 = 1

noncomputable def kinetic {N : ℕ} (mass : Fin N → ℝ) (ψ : (Fin N → Space) → ℝ)
    (x : Fin N → Space) : ℝ :=
  ∑ i, ∑ k, fderiv ℝ ψ x (Pi.single i (EuclideanSpace.single k 1)) ^ 2 / (2 * mass i)

noncomputable def Particles.energy {N : ℕ} (S : Particles N) (ψ : (Fin N → Space) → ℝ) : ℝ :=
  ∫ x, (kinetic S.mass ψ x + S.potential x * ψ x ^ 2)

noncomputable def Particles.groundEnergy {N : ℕ} (S : Particles N) : ℝ :=
  sInf (S.energy '' {ψ | S.IsState ψ})

/-- The Pauli principle for electrons, of which the first `up` have spin up and the rest spin down. -/
def Pauli {N : ℕ} (up : ℕ) (ψ : (Fin N → Space) → ℝ) : Prop :=
  ∀ i j : Fin N, i ≠ j → (i.val < up ↔ j.val < up) → ∀ x, ψ (x ∘ Equiv.swap i j) = -ψ x

/-- The Coulomb energy of electrons at `x`, among nuclei given as (charge, position). -/
noncomputable def coulomb {N : ℕ} (nuclei : List (ℝ × Space)) (x : Fin N → Space) : ℝ :=
  ∑ i, ((∑ j ∈ Finset.Iio i, 1 / ‖x i - x j‖) - (nuclei.map fun n => n.1 / ‖x i - n.2‖).sum)

/-- The Coulomb repulsion of the nuclei, with each pair counted once. -/
noncomputable def nuclearRepulsion : List (ℝ × Space) → ℝ
  | [] => 0
  | n :: rest => (rest.map fun m => n.1 * m.1 / ‖n.2 - m.2‖).sum + nuclearRepulsion rest

/-- `N` electrons, `up` of them with spin up, among fixed nuclei. -/
noncomputable def molecule (N up : ℕ) (nuclei : List (ℝ × Space)) : Particles N where
  mass _ := 1
  potential x := coulomb nuclei x + nuclearRepulsion nuclei
  Allowed := Pauli up

/-- The same particles, with a further condition on their wave function. -/
def Particles.restrict {N : ℕ} (S : Particles N) (P : ((Fin N → Space) → ℝ) → Prop) : Particles N :=
  { S with Allowed := fun ψ => S.Allowed ψ ∧ P ψ }

/-- The same particles, with `V` added to their potential energy. -/
def Particles.perturb {N : ℕ} (S : Particles N) (V : (Fin N → Space) → ℝ) : Particles N :=
  { S with potential := fun x => S.potential x + V x }

/-- The energy levels, by the min-max principle. They are counted from 0, with multiplicity. -/
noncomputable def Particles.level {N : ℕ} (S : Particles N) (k : ℕ) : ℝ :=
  sInf {E | ∃ ψ : Fin (k + 1) → (Fin N → Space) → ℝ, ∀ c : Fin (k + 1) → ℝ, ∑ a, c a ^ 2 = 1 →
    S.IsState (∑ a, c a • ψ a) ∧ S.energy (∑ a, c a • ψ a) ≤ E}

noncomputable def mean {N : ℕ} (f ψ : (Fin N → Space) → ℝ) : ℝ :=
  ∫ x, f x * ψ x ^ 2

/-- The value of `A` in the ground state, or its least value if there are several: the lower limit of
`A ψ` as the energy of `ψ` tends to the lowest. -/
noncomputable def Particles.groundValue {N : ℕ} (S : Particles N) (A : ((Fin N → Space) → ℝ) → ℝ) : ℝ :=
  sSup {a | ∃ ε > 0, ∀ ψ, S.IsState ψ → S.energy ψ ≤ S.groundEnergy + ε → a ≤ A ψ}

/-- Moving point charges, among any fixed nuclei. Particles with the same label are identical and have
the same spin projection. They are bosons if that label is in `bosons`, and otherwise fermions. -/
noncomputable def moving (N : ℕ) (mass charge : Fin N → ℝ) (label : Fin N → ℕ) (bosons : List ℕ)
    (fixed : List (ℝ × Space)) : Particles N where
  mass := mass
  potential x := (∑ i, ((∑ j ∈ Finset.Iio i, charge i * charge j / ‖x i - x j‖) +
    (fixed.map fun n => charge i * n.1 / ‖x i - n.2‖).sum)) + nuclearRepulsion fixed
  Allowed ψ := ∀ i j, i ≠ j → label i = label j →
    ∀ x, ψ (x ∘ Equiv.swap i j) = if label i ∈ bosons then ψ x else -ψ x

noncomputable def lighter : Particles 8 :=
  moving 8
    (mass := ![1, 1, 1, 1, 1, 1, 1, 125612.7])
    (charge := ![-1, -1, -1, -1, -1, -1, -1, 31])
    (label := ![0, 0, 0, 0, 1, 1, 1, 2])
    (bosons := []) (fixed := [])

noncomputable def heavier : Particles 8 :=
  moving 8
    (mass := ![1, 1, 1, 1, 1, 1, 1, 129256.9])
    (charge := ![-1, -1, -1, -1, -1, -1, -1, 31])
    (label := ![0, 0, 0, 0, 1, 1, 1, 2])
    (bosons := []) (fixed := [])

noncomputable def quantity : ℝ :=
  lighter.groundEnergy - heavier.groundEnergy

def Claim (bound : ℝ) : Prop :=
  bound ≤ quantity
```

No numerical facts are assumed, so `Facts` below is just `True`.

## Proof

Comments that start with `-->` or `/->` are Lean's own output: what is new in the first goal and its hypotheses before the next tactic, apart from very long entries. In them, … is a subterm that hasn't changed since that goal or hypothesis was last shown.

```lean
-- Left out here: 1117 repetitive declarations (Config, unit, unitOf, …, trial_internal).
section
open QM
lemma fill (c : Space) (u : Config 7 → ℝ) (h : Test u) (p : Pauli 4 u) :
 -1561.625 * ∫ x, u x^2 ≤ ∑ i, ((∫ x, gradSqOf i u x)/2 + ∫ x, -31/‖x i-c‖*u x^2) := by
 have z : (0:ℝ)<31 := by norm_num
 have e : hydrogenShells 1 = {(0,0,0)} := by decide
 have m : (0,0,0) ∈ hydrogenShells 1 := by simp [e]
 have t := trial_hydrogenState z m
 --> t : Trial (hydrogenState 31 (0, 0, 0))
 have n : ∫ y, hydrogenState 31 (0,0,0) (y-c)^2 = 1 := by
  rw [integral_sub_right_eq_self (fun y => hydrogenState 31 (0,0,0) y^2)]
  --> ⊢ ∫ (x : Space), hydrogenState 31 (0, 0, 0) x ^ 2 ∂volume = 1
  simpa [sq] using hydrogenState_orthonormal z m m
 have k := fun s => filling_squares (t:={()}) (w:=fun _=>2883/8) (e:= -961/8) (v:=fun y=> -31/‖y-c‖) (f:=fun _ y=>hydrogenState 31 (0,0,0) (y-c)) s (by norm_num) p h (by fun_prop) (by intros; fun_prop) (by intros; norm_num) (by
  --> s : ℕ
  --> ⊢ ∀ (u : Space → ℝ), Test u → -961 / 8 * ∫ (y : Space), u y ^ 2 ≤ form₁ (fun y => -31 / ‖y - c‖) u u + ∑ a ∈ {()}, 2883 / 8 * (∫ (y : Space), hydrogenState 31 (0, 0, 0) (y - c) * u y) ^ 2
  intro f hf
  --> f : Space → ℝ;  hf : Test f
  --> ⊢ -961 / 8 * ∫ (y : Space), f y ^ 2 ≤ form₁ (fun y => -31 / ‖y - c‖) f f + ∑ a ∈ {()}, 2883 / 8 * (∫ (y : Space), hydrogenState 31 (0, 0, 0) (y - c) * f y) ^ 2
  have := hydrogen_shells z c 1 hf
  --> this : (bohrLevel 31 1 * ∫ (x : Space), f x ^ 2) - ∑ q ∈ hydrogenShells 1, (bohrLevel 31 1 - bohrLevel 31 (q.2.2 + q.1)) * (∫ (x : Space), hydrogenState 31 q (x - c) * f x) ^ 2 ≤ form₁ (fun x => -31 / ‖x - c‖) f f
  norm_num [e,bohrLevel] at this ⊢
  --> this : -(961 / 8 * ∫ (x : Space), f x ^ 2) ≤ form₁ (fun x => -31 / ‖x - c‖) f f + 2883 / 8 * (∫ (x : Space), hydrogenState 31 (0, 0, 0) (x - c) * f x) ^ 2
  --> ⊢ -(961 / 8 * ∫ (y : Space), f y ^ 2) ≤ form₁ (fun y => -31 / ‖y - c‖) f f + …
  linarith)
 --> k : ∀ (s : ℕ), (↑(spinCount 7 4 s) * (-961 / 8) - ∑ a ∈ {()}, 2883 / 8 * ∫ (y : Space), hydrogenState 31 (0, 0, 0) (y - c) ^ 2) * ∫ (x : Config 7), u x ^ 2 ≤ ∑ i with spin 4 i = s, ((∫ (x : Config 7), gradSqOf i u x) / 2 + ∫ (x : Config 7), -31 / ‖x i - c‖ * u x ^ 2)
 have := add_spins (k 0) (k 1)
 --> this : ((↑(spinCount 7 4 0) * (-961 / 8) - ∑ a ∈ {()}, 2883 / 8 * ∫ (y : Space), hydrogenState 31 (0, 0, 0) (y - c) ^ 2) * ∫ (x : Config 7), u x ^ 2) + (↑(spinCount 7 4 1) * (-961 / 8) - ∑ a ∈ {()}, 2883 / 8 * ∫ (y : Space), hydrogenState 31 (0, 0, 0) (y - c) ^ 2) * ∫ (x : Config 7), u x ^ 2 ≤ ∑ i, ((∫ (x : Config 7), gradSqOf i u x) / 2 + ∫ (x : Config 7), -31 / ‖x i - c‖ * u x ^ 2)
 refine le_trans ?_ this
 --> ⊢ … ≤ ((↑(spinCount 7 4 0) * (-961 / 8) - ∑ a ∈ {()}, 2883 / 8 * ∫ (y : Space), hydrogenState 31 (0, 0, 0) (y - c) ^ 2) * ∫ (x : Config 7), u x ^ 2) + (↑(spinCount 7 4 1) * (-961 / 8) - ∑ a ∈ {()}, 2883 / 8 * ∫ (y : Space), hydrogenState 31 (0, 0, 0) (y - c) ^ 2) * ∫ (x : Config 7), u x ^ 2
 norm_num [n,spinCount]
 --> ⊢ (2883 / 4 * ∫ (x : Config 7), u x ^ 2) + 6727 / 8 * ∫ (x : Config 7), u x ^ 2 ≤ 12493 / 8 * ∫ (x : Config 7), u x ^ 2
 linarith
lemma reg (m q : Fin 8 → ℝ) (l) (h : ∀ i, 0 < m i) : Regular (moving 8 m q l [] []) := by
 refine Mild.regular ?_ h (sector_labels _ _)
 --> ⊢ Mild (moving 8 m q l [] []).potential
 simp only [moving,List.map_nil,List.sum_nil]
 --> ⊢ Mild fun x => ∑ x_1, (∑ j < x_1, q x_1 * q j / ‖x x_1 - x j‖ + 0) + nuclearRepulsion []
 fun_prop
lemma rl : Regular lighter := reg _ _ _ (by intro i; /-> i : Fin 8  ⊢ 0 < ![1, 1, 1, 1, 1, 1, 1, 125612.7] i -/ fin_cases i <;> norm_num)
lemma rh : Regular heavier := reg _ _ _ (by intro i; /-> i : Fin 8  ⊢ 0 < ![1, 1, 1, 1, 1, 1, 1, 129256.9] i -/ fin_cases i <;> norm_num)
lemma ie {S : Particles 8} (r : Regular S) {u} (h : Test u) : Integrable fun x => kinetic S.mass u x+S.potential x*u x^2 := by
 have := r.weight
 --> this : Weight S.potential
 simp only [kinetic_eq,gradSqOf]
 --> ⊢ Integrable (fun x => ∑ i, (∑ k, pd (unitOf i k) u x ^ 2) / (2 * S.mass i) + S.potential x * u x ^ 2) volume
 fun_prop
noncomputable def sl := Slice.several (Fin.castSucc (n:=7)) (Fin.castSucc_injective _)
lemma p1 (x y) (i : Fin 7) : sl.put x y i.castSucc = y i := by
 simp [sl,Slice.put,Slice.several,Slice.one,Pi.single_apply]
lemma p2 (x y) : sl.put x y 7 = x 7 := by
 simp [sl,Slice.put,Slice.several,Slice.one,Fin.sum_univ_seven]
lemma low : -1561.625 ≤ heavier.groundEnergy := by
 rw [rh.le_groundEnergy_iff]
 --> ⊢ AtLeast heavier (-1561.625)
 intro u h p
 --> u : (Fin 8 → Space) → ℝ;  h : Test u;  p : heavier.Allowed u
 --> ⊢ -1561.625 * ∫ (x : Fin 8 → Space), u x ^ 2 ≤ heavier.energy u
 have I (i : Fin 7) : Integrable fun x : Config 8 => -31/‖x i.castSucc-x 7‖*u x^2 := by
  have : Mild fun x : Config 8 => -31/‖x i.castSucc-x 7‖ := by fun_prop
  have := this.weight
  --> this : Weight fun x => -31 / ‖x i.castSucc - x 7‖
  fun_prop
 have J (i) : Integrable fun x => gradSqOf i u x/2 := by unfold gradSqOf; /-> ⊢ Integrable (fun x => (∑ k, pd (unitOf i k) u x ^ 2) / 2) volume -/ fun_prop
 have a (i : Fin 7) : sl.Lifts u (fun f=>∫ y, gradSqOf i f y) (∫ x, gradSqOf i.castSucc u x) := by
  simpa [sl] using lifts_gradSqOf h (Fin.castSucc_injective 7) i (w:=fun _=>1) (by fun_prop)
 have b := fun i => sl.fubini (I i)
 --> b : ∀ (i : Fin 7), Integrable (fun x => ∫ (y : Config 7), -31 / ‖sl.put x y i.castSucc - sl.put x y 7‖ * u (sl.put x y) ^ 2) sl.rest ∧ ∫ (x : Config (7 + 1)), ∫ (y : Config 7), -31 / ‖sl.put x y i.castSucc - sl.put x y 7‖ * u (sl.put x y) ^ 2 ∂sl.rest = ∫ (x : Config (7 + 1)), -31 / ‖x i.castSucc - x 7‖ * u x ^ 2
 simp only [p1,p2] at b
 --> b : ∀ (i : Fin 7), Integrable (fun x => ∫ (y : Config 7), -31 / ‖y i - x 7‖ * u (sl.put x y) ^ 2) sl.rest ∧ ∫ (x : Config (7 + 1)), ∫ (y : Config 7), -31 / ‖y i - x 7‖ * u (sl.put x y) ^ 2 ∂sl.rest = …
 have c := (sl.lifts_sq (ψ:=u) (by fun_prop)).const_mul (-1561.625)
 --> c : sl.Lifts u (fun u => -1561.625 * ∫ (y : Config 7), u y ^ 2) (-1561.625 * ∫ (x : Config (7 + 1)), u x ^ 2)
 have d := fun i => ((a i).div_const 2).1.fun_add (b i).1
 --> d : ∀ (i : Fin 7), Integrable (fun i_1 => ((fun u => (∫ (y : Config 7), gradSqOf i u y) / 2) fun y => u (sl.put i_1 y)) + ∫ (y : Config 7), -31 / ‖y i - i_1 7‖ * u (sl.put i_1 y) ^ 2) sl.rest
 have k := integral_mono c.1 (integrable_finset_sum Finset.univ fun i _=>d i) (fun x=> fill (x 7) _ (sl.test h x) (by
  --> x : Config (7 + 1)  ⊢ Pauli 4 fun y => u (sl.put x y)
  intro i j n e y
  --> i j : Fin 7;  n : i ≠ j;  e : ↑i < 4 ↔ ↑j < 4;  y : Fin 7 → Space
  --> ⊢ (fun y => u (sl.put x y)) (y ∘ ⇑(Equiv.swap i j)) = -(fun y => u (sl.put x y)) y
  have := p i.castSucc j.castSucc (by simpa using n) (by clear n; revert i j; decide) (sl.put x y)
  --> this : u (sl.put x y ∘ ⇑(Equiv.swap i.castSucc j.castSucc)) = if ![0, 0, 0, 0, 1, 1, 1, 2] i.castSucc ∈ [] then u (sl.put x y) else -u (sl.put x y)
  simp only [List.not_mem_nil,if_false] at this
  --> this : u (sl.put x y ∘ ⇑(Equiv.swap i.castSucc j.castSucc)) = -u (sl.put x y)
  beta_reduce
  --> ⊢ u (sl.put x (y ∘ ⇑(Equiv.swap i j))) = -u (sl.put x y)
  rw [←this]; congr 1; funext k
  --> k : Fin (7 + 1)
  --> ⊢ sl.put x (y ∘ ⇑(Equiv.swap i j)) k = (sl.put x y ∘ ⇑(Equiv.swap i.castSucc j.castSucc)) k
  refine Fin.lastCases ?_ (fun k=>?_) k
  --> ⊢ sl.put x (y ∘ ⇑(Equiv.swap i j)) (Fin.last 7) = … (Fin.last 7)
  · rw [Function.comp_apply,Equiv.swap_apply_of_ne_of_ne (Fin.castSucc_lt_last i).ne' (Fin.castSucc_lt_last j).ne']
    --> ⊢ sl.put x (y ∘ ⇑(Equiv.swap i j)) (Fin.last 7) = sl.put x y (Fin.last 7)
    exact (p2 _ _).trans (p2 _ _).symm
  --> k : Fin 7
  --> ⊢ sl.put x (y ∘ ⇑(Equiv.swap i j)) k.castSucc = (sl.put x y ∘ ⇑(Equiv.swap i.castSucc j.castSucc)) k.castSucc
  · simp only [Function.comp_apply,(Fin.castSucc_injective 7).swap_apply,p1]))
 --> k : ∫ (x : Config (7 + 1)), (fun u => -1561.625 * ∫ (y : Config 7), u y ^ 2) fun y => u (sl.put x y) ∂sl.rest ≤ ∫ (x : Config (7 + 1)), ∑ i, (((fun u => (∫ (y : Config 7), gradSqOf i u y) / 2) fun y => u (sl.put x y)) + ∫ (y : Config 7), -31 / ‖y i - x 7‖ * u (sl.put x y) ^ 2) ∂sl.rest
 rw [c.2,integral_finset_sum _ fun i _=>d i] at k
 --> k : -1561.625 * ∫ (x : Config (7 + 1)), u x ^ 2 ≤ ∑ i, ∫ (a : Config (7 + 1)), (… fun y => u (sl.put a y)) + ∫ (y : Config 7), -31 / ‖y i - a 7‖ * u (sl.put a y) ^ 2 ∂sl.rest
 have K := fun i : Fin 7 => (J i.castSucc).fun_add (I i)
 --> K : ∀ (i : Fin 7), Integrable (fun i_1 => gradSqOf i.castSucc u i_1 / 2 + -31 / ‖i_1 i.castSucc - i_1 7‖ * u i_1 ^ 2) volume
 refine k.trans (le_trans (le_of_eq ?_) (integral_mono (integrable_finset_sum Finset.univ fun i _=>K i) (ie rh h) fun x=>?_))
 --> ⊢ ∑ i, ∫ (a : Config (7 + 1)), ((fun u => (∫ (y : Config 7), gradSqOf i u y) / 2) fun y => u (sl.put a y)) + ∫ (y : Config 7), -31 / ‖y i - a 7‖ * u (sl.put a y) ^ 2 ∂sl.rest = ∫ (x : Fin 8 → Space), ∑ i, (gradSqOf i.castSucc u x / 2 + -31 / ‖x i.castSucc - x 7‖ * u x ^ 2)
 · rw [integral_finset_sum _ fun i _=>K i]
   --> ⊢ … = ∑ i, ∫ (a : Config 8), gradSqOf i.castSucc u a / 2 + -31 / ‖a i.castSucc - a 7‖ * u a ^ 2
   refine Finset.sum_congr rfl fun i _=>?_
   --> i : Fin 7;  x✝ : i ∈ Finset.univ
   --> ⊢ ∫ (a : Config (7 + 1)), ((fun u => (∫ (y : Config 7), gradSqOf i u y) / 2) fun y => u (sl.put a y)) + ∫ (y : Config 7), -31 / ‖y i - a 7‖ * u (sl.put a y) ^ 2 ∂sl.rest = ∫ (a : Config 8), gradSqOf i.castSucc u a / 2 + -31 / ‖a i.castSucc - a 7‖ * u a ^ 2
   rw [integral_add ((a i).div_const 2).1 (b i).1,((a i).div_const 2).2,(b i).2,integral_add (J _) (I i),integral_div]
 --> x : Fin 8 → Space
 --> ⊢ ∑ i, (gradSqOf i.castSucc u x / 2 + -31 / ‖x i.castSucc - x 7‖ * u x ^ 2) ≤ kinetic heavier.mass u x + heavier.potential x * u x ^ 2
 · beta_reduce
   rw [Finset.sum_add_distrib,←Finset.sum_mul]
   --> ⊢ ∑ x_1, gradSqOf x_1.castSucc u x / 2 + (∑ i, -31 / ‖x i.castSucc - x 7‖) * u x ^ 2 ≤ …
   refine add_le_add ?_ (mul_le_mul_of_nonneg_right ?_ (sq_nonneg _))
   --> ⊢ ∑ x_1, gradSqOf x_1.castSucc u x / 2 ≤ kinetic heavier.mass u x
   · simp [kinetic_eq,heavier,moving,Fin.sum_univ_seven,Fin.sum_univ_eight]
     --> ⊢ 0 ≤ gradSqOf 7 u x / (2 * 129256.9)
     unfold gradSqOf; /-> ⊢ 0 ≤ (∑ k, pd (unitOf 7 k) u x ^ 2) / (2 * 129256.9) -/ positivity
   --> ⊢ ∑ i, -31 / ‖x i.castSucc - x 7‖ ≤ heavier.potential x
   · simp only [heavier,moving,←Finset.filter_gt_eq_Iio,Finset.sum_filter,Fin.sum_univ_seven,Fin.sum_univ_eight]
     simp [nuclearRepulsion,norm_sub_rev (x 7)]
     --> ⊢ 0 ≤ ‖x 1 - x 0‖⁻¹ + (‖x 2 - x 0‖⁻¹ + ‖x 2 - x 1‖⁻¹) + (‖x 3 - x 0‖⁻¹ + ‖x 3 - x 1‖⁻¹ + ‖x 3 - x 2‖⁻¹) + (‖x 4 - x 0‖⁻¹ + ‖x 4 - x 1‖⁻¹ + ‖x 4 - x 2‖⁻¹ + ‖x 4 - x 3‖⁻¹) + (‖x 5 - x 0‖⁻¹ + ‖x 5 - x 1‖⁻¹ + ‖x 5 - x 2‖⁻¹ + ‖x 5 - x 3‖⁻¹ + ‖x 5 - x 4‖⁻¹) + (‖x 6 - x 0‖⁻¹ + ‖x 6 - x 1‖⁻¹ + ‖x 6 - x 2‖⁻¹ + ‖x 6 - x 3‖⁻¹ + ‖x 6 - x 4‖⁻¹ + ‖x 6 - x 5‖⁻¹)
     positivity
end

-- Module Main
section
open QM
noncomputable def ss : ℝ := 1-1.5711e-6
noncomputable def ww (i : Fin 8) : ℝ := (if i=7 then 125612.7-ss*129256.9 else 1-ss)/129263.9
noncomputable def L0 : Config 8 →ₗ[ℝ] Config 8 := LinearMap.pi fun i => ss • LinearMap.proj i + ∑ j, ww j • LinearMap.proj j
lemma la (x i) : L0 x i = ss • x i+∑ j, ww j • x j := by simp [L0]
lemma sp : 0 < ss := by norm_num [ss]
lemma li : Function.Injective L0 := by
 rw [injective_iff_map_eq_zero]
 --> ⊢ ∀ (a : Config 8), L0 a = 0 → a = 0
 intro x h
 --> x : Config 8;  h : L0 x = 0  ⊢ x = 0
 have a (i) : ss • x i+∑ j, ww j • x j=0 := by rw [←la,h]; /-> ⊢ 0 i = 0 -/ rfl
 have b (i) : x i=x 0 := smul_right_injective _ sp.ne' (add_right_cancel ((a i).trans (a 0).symm))
 generalize x 0=c at b
 --> c : Space;  b : ∀ (i : Fin 8), x i = c
 have d := a 0
 --> d : ss • x 0 + ∑ j, ww j • x j = 0
 simp only [b,←Finset.sum_smul,←add_smul] at d
 --> d : (ss + ∑ i, ww i) • c = 0
 funext i
 --> i : Fin 8  ⊢ x i = 0 i
 rw [b]
 --> ⊢ c = 0 i
 exact (smul_eq_zero.1 d).resolve_left (by simp [Fin.sum_univ_eight,ww]; /-> ⊢ ¬ss + ((1 - ss) / 129263.9 + (1 - ss) / 129263.9 + (1 - ss) / 129263.9 + (1 - ss) / 129263.9 + (1 - ss) / 129263.9 + (1 - ss) / 129263.9 + (1 - ss) / 129263.9 + (125612.7 - ss * 129256.9) / 129263.9) = 0 -/ norm_num [ss])
noncomputable def LL := (LinearEquiv.ofInjectiveEndo L0 li).toContinuousLinearEquiv
lemma lb (x i) : LL x i = ss • x i+∑ j, ww j • x j := la x i
lemma alg (g : Fin 8 → ℝ) : ∑ i, (ss*g i+ww i*∑ j,g j)^2/(2*lighter.mass i) ≤ ss*∑ i,g i^2/(2*heavier.mass i) := by
 have a := sq_sum_le_card_mul_sum_sq (s:=Finset.univ) (f:=fun i : Fin 7=>g i.castSucc)
 --> a : (∑ i, g i.castSucc) ^ 2 ≤ ↑Finset.univ.card * ∑ i, g i.castSucc ^ 2
 have b := sq_nonneg (∑ j,g j)
 --> b : 0 ≤ (∑ j, g j) ^ 2
 have c := sq_nonneg (g 7-129256.9/129263.9*∑ j,g j)
 --> c : 0 ≤ (g 7 - 129256.9 / 129263.9 * ∑ j, g j) ^ 2
 simp only [Fin.sum_univ_eight] at b c ⊢
 --> b : 0 ≤ (g 0 + g 1 + g 2 + g 3 + g 4 + g 5 + g 6 + g 7) ^ 2
 --> c : 0 ≤ (g 7 - 129256.9 / 129263.9 * (g 0 + g 1 + g 2 + g 3 + g 4 + g 5 + g 6 + g 7)) ^ 2  ⊢ (long)
 simp [Fin.sum_univ_seven] at a
 --> a : (g 0 + g 1 + g 2 + g 3 + g 4 + g 5 + g 6) ^ 2 ≤ 7 * (g 0 ^ 2 + g 1 ^ 2 + g 2 ^ 2 + g 3 ^ 2 + g 4 ^ 2 + g 5 ^ 2 + g 6 ^ 2)
 --> ⊢ (long)
 simp [ww,ss,lighter,heavier,moving]
 norm_num at c ⊢
 --> c : 0 ≤ (g 7 - 1292569 / 1292639 * (g 0 + g 1 + g 2 + g 3 + g 4 + g 5 + g 6 + g 7)) ^ 2  ⊢ (long)
 linarith
lemma up : lighter.groundEnergy/ss ≤ heavier.groundEnergy := by
 rw [rh.le_groundEnergy_iff]
 --> ⊢ AtLeast heavier (lighter.groundEnergy / ss)
 intro u h p
 --> u : (Fin 8 → Space) → ℝ;  h : Test u;  p : heavier.Allowed u
 --> ⊢ lighter.groundEnergy / ss * ∫ (x : Fin 8 → Space), u x ^ 2 ≤ heavier.energy u
 have t : Test fun x=>u (LL x) := ⟨h.1.comp LL.contDiff,h.2.comp_homeomorph LL.toHomeomorph⟩
 have a := rl.le_groundEnergy_iff.1 le_rfl _ t (by
  --> ⊢ lighter.Allowed fun x => u (LL x)
  intro i j n e x
  --> i j : Fin 8;  n : i ≠ j;  e : ![0, 0, 0, 0, 1, 1, 1, 2] i = ![0, 0, 0, 0, 1, 1, 1, 2] j
  --> x : Fin 8 → Space
  --> ⊢ (fun x => u (LL x)) (x ∘ ⇑(Equiv.swap i j)) = if ![0, 0, 0, 0, 1, 1, 1, 2] i ∈ [] then (fun x => u (LL x)) x else -(fun x => u (LL x)) x
  refine Eq.trans ?_ (p i j n e (LL x))
  --> ⊢ (fun x => u (LL x)) (x ∘ ⇑(Equiv.swap i j)) = u (LL x ∘ ⇑(Equiv.swap i j))
  have z : i≠7 ∧ j≠7 := by revert i j; /-> ⊢ ∀ (i j : Fin 8), i ≠ j → ![0, 0, 0, 0, 1, 1, 1, 2] i = ![0, 0, 0, 0, 1, 1, 1, 2] j → i ≠ 7 ∧ j ≠ 7 -/ decide
  have w (k) : ww (Equiv.swap i j k)=ww k := Equiv.apply_swap_eq_self (by simp [ww,z.1,z.2]) k
  refine congrArg u (funext fun k=>?_)
  --> k : Fin 8  ⊢ LL (x ∘ ⇑(Equiv.swap i j)) k = (LL x ∘ ⇑(Equiv.swap i j)) k
  simp only [lb,Function.comp_apply]
  --> ⊢ ss • x ((Equiv.swap i j) k) + ∑ x_1, ww x_1 • x ((Equiv.swap i j) x_1) = ss • x ((Equiv.swap i j) k) + ∑ j, ww j • x j
  rw [←Equiv.sum_comp (Equiv.swap i j) (fun k=>ww k • x k)]
  --> ⊢ … = ss • x ((Equiv.swap i j) k) + ∑ i_1, ww ((Equiv.swap i j) i_1) • x ((Equiv.swap i j) i_1)
  simp only [w])
 --> a : lighter.groundEnergy * ∫ (x : Fin 8 → Space), u (LL x) ^ 2 ≤ lighter.energy fun x => u (LL x)
 have v (x) : lighter.potential x=ss*heavier.potential (LL x) := by
  simp only [lighter,heavier,moving,lb,add_sub_add_right_eq_sub,←smul_sub,norm_smul,Real.norm_of_nonneg sp.le,List.map_nil,List.sum_nil,nuclearRepulsion,add_zero,Finset.mul_sum,←mul_div_assoc,mul_div_mul_left _ _ sp.ne']
 have e (i k) : LL (unitOf i k)=ss • unitOf i k+ww i • ∑ j,unitOf j k := by
  funext j; /-> j : Fin 8  ⊢ LL (unitOf i k) j = (ss • unitOf i k + ww i • ∑ j, unitOf j k) j -/ simp [lb,unitOf,Pi.single_apply]
 have d (i k x) : pd (unitOf i k) (fun x=>u (LL x)) x=ss*pd (unitOf i k) u (LL x)+ww i*∑ j,pd (unitOf j k) u (LL x) := by
  simpa [e,pd] using pd_affine LL 0 u (unitOf i k) x
 have k (x) : kinetic lighter.mass (fun x=>u (LL x)) x ≤ ss*kinetic heavier.mass u (LL x) := by
  simp only [kinetic_eq,gradSqOf,d,Finset.sum_div]
  --> ⊢ ∑ x_1, ∑ i, (ss * pd (unitOf x_1 i) u (LL x) + ww x_1 * ∑ j, pd (unitOf j i) u (LL x)) ^ 2 / (2 * lighter.mass x_1) ≤ ss * ∑ i, ∑ i_1, pd (unitOf i i_1) u (LL x) ^ 2 / (2 * heavier.mass i)
  rw [Finset.sum_comm,Finset.sum_comm (γ:=Fin 8),Finset.mul_sum]
  --> ⊢ ∑ y, ∑ x_1, (ss * pd (unitOf x_1 y) u (LL x) + ww x_1 * ∑ j, pd (unitOf j y) u (LL x)) ^ 2 / (2 * lighter.mass x_1) ≤ ∑ i, ss * ∑ x_1, pd (unitOf x_1 i) u (LL x) ^ 2 / (2 * heavier.mass x_1)
  exact Finset.sum_le_sum fun k _=>alg _
 obtain ⟨c,cp,H⟩ : ∃ c:ℝ,0<c ∧ ∀ f:Config 8→ℝ, ∫ x,f (LL x)=c*∫ x,f x := by
  let μ : Measure (Config 8) := Measure.map LL volume
  have : μ.IsAddHaarMeasure := LL.isAddHaarMeasure_map _
  refine ⟨μ.addHaarScalarFactor volume,Measure.addHaarScalarFactor_pos_of_isAddHaarMeasure μ volume,fun f=>?_⟩
  --> f : Config 8 → ℝ
  --> ⊢ ∫ (x : Config 8), f (LL x) = ↑(μ.addHaarScalarFactor volume) * ∫ (x : Config 8), f x
  have q := congrArg (fun m=>∫ x,f x ∂m) (Measure.isAddLeftInvariant_eq_smul μ volume)
  --> q : ∫ (x : Config 8), f x ∂μ = ∫ (x : Config 8), f x ∂μ.addHaarScalarFactor volume • volume
  simp only [integral_smul_nnreal_measure] at q
  --> q : ∫ (x : Config 8), f x ∂μ = μ.addHaarScalarFactor volume • ∫ (x : Config 8), f x ∂volume
  exact (LL.toHomeomorph.measurableEmbedding.integral_map f).symm.trans q
 have b : lighter.energy (fun x=>u (LL x)) ≤ c*(ss*heavier.energy u) := by
  have : (Measure.map LL volume).IsAddHaarMeasure := LL.isAddHaarMeasure_map _
  have I := ((ie rh h).const_mul ss).smul_measure_nnreal (c:=(Measure.map LL volume).addHaarScalarFactor volume)
  --> I : Integrable (fun x => ss * (kinetic heavier.mass u x + heavier.potential x * u x ^ 2)) ((Measure.map (⇑LL) volume).addHaarScalarFactor volume • volume)
  rw [←Measure.isAddLeftInvariant_eq_smul] at I
  --> I : Integrable … (Measure.map (⇑LL) volume)
  unfold Particles.energy
  --> ⊢ ∫ (x : Fin 8 → Space), kinetic lighter.mass (fun x => u (LL x)) x + lighter.potential x * (fun x => u (LL x)) x ^ 2 ≤ c * (ss * ∫ (x : Fin 8 → Space), kinetic heavier.mass u x + heavier.potential x * u x ^ 2)
  rw [←integral_const_mul ss,←H]
  --> ⊢ … ≤ ∫ (x : Config 8), ss * (kinetic heavier.mass u (LL x) + heavier.potential (LL x) * u (LL x) ^ 2)
  refine integral_mono (ie rl t) (I.comp_measurable LL.continuous.measurable) fun x=>?_
  --> x : Fin 8 → Space
  --> ⊢ kinetic lighter.mass (fun x => u (LL x)) x + lighter.potential x * (fun x => u (LL x)) x ^ 2 ≤ ss * (kinetic heavier.mass u (LL x) + heavier.potential (LL x) * u (LL x) ^ 2)
  simp only [v]; /-> ⊢ … + ss * heavier.potential (LL x) * u (LL x) ^ 2 ≤ … -/ linarith [k x]
 rw [H fun x=>u x^2] at a
 --> a : lighter.groundEnergy * (c * ∫ (x : Config 8), u x ^ 2) ≤ lighter.energy fun x => u (LL x)
 rw [div_mul_eq_mul_div,div_le_iff₀ sp]
 --> ⊢ lighter.groundEnergy * ∫ (x : Fin 8 → Space), u x ^ 2 ≤ heavier.energy u * ss
 apply le_of_mul_le_mul_left _ cp
 --> ⊢ c * (lighter.groundEnergy * ∫ (x : Fin 8 → Space), u x ^ 2) ≤ c * (heavier.energy u * ss)
 linarith
lemma mon : heavier.groundEnergy ≤ lighter.groundEnergy := by
 rw [rl.le_groundEnergy_iff]
 --> ⊢ AtLeast lighter heavier.groundEnergy
 intro u h p
 --> u : (Fin 8 → Space) → ℝ;  h : Test u;  p : lighter.Allowed u
 --> ⊢ heavier.groundEnergy * ∫ (x : Fin 8 → Space), u x ^ 2 ≤ lighter.energy u
 refine (rh.le_groundEnergy_iff.1 le_rfl u h p).trans (integral_mono (ie rh h) (ie rl h) fun x=>add_le_add ?_ le_rfl)
 --> x : Fin 8 → Space  ⊢ kinetic heavier.mass u x ≤ kinetic lighter.mass u x
 refine Finset.sum_le_sum fun i _=>Finset.sum_le_sum fun k _=>div_le_div_of_nonneg_left (sq_nonneg _) ?_ ?_ <;> fin_cases i <;> norm_num [lighter,heavier,moving]
theorem main : Facts → Claim (0) ∧ ¬Claim (0.00245347) := by
 intro _
 --> a✝ : Facts
 have a := (div_le_iff₀ sp).1 up
 --> a : lighter.groundEnergy ≤ heavier.groundEnergy * ss
 unfold ss at a
 --> a : lighter.groundEnergy ≤ heavier.groundEnergy * (1 - 15711e-10)
 unfold Claim quantity
 --> ⊢ 0 ≤ lighter.groundEnergy - heavier.groundEnergy ∧ ¬245347e-8 ≤ lighter.groundEnergy - heavier.groundEnergy
 exact ⟨by linarith [mon],by intro h; /-> h : 245347e-8 ≤ lighter.groundEnergy - heavier.groundEnergy  ⊢ False -/ linarith [low]⟩
end
```
